# Li₂NH₂⁺: indirect repulsion: bounds proved in Lean

## Problem

I want rigorous lower and upper bounds on the indirect, or exchange-correlation, part of the electrons' repulsion in the ground state of the ion Li₂NH₂⁺ (SMILES [Li][NH2+][Li]). That is the mean of 1/rᵢⱼ summed over the pairs of electrons, less ½ ∫∫ ρ(r) ρ(r′)/|r − r′|, where ρ is the electron density, in hartree. The Hamiltonian is the nonrelativistic Coulomb one, with fixed point nuclei, whose positions the Lean file below gives in bohr. If the lowest level is degenerate, I want the least value over its real wave functions.

## Result

The exact value is between -2078.9 and 1366.3.

## The claim in Lean 4

```lean
import Mathlib

open MeasureTheory

abbrev Space := EuclideanSpace ℝ (Fin 3)

/-- `N` quantum particles: their masses, their potential energy, and a condition on their wave function. -/
structure Particles (N : ℕ) where
  mass : Fin N → ℝ
  potential : (Fin N → Space) → ℝ
  Allowed : ((Fin N → Space) → ℝ) → Prop

def Particles.IsState {N : ℕ} (S : Particles N) (ψ : (Fin N → Space) → ℝ) : Prop :=
  ContDiff ℝ (⊤ : ℕ∞) ψ ∧ HasCompactSupport ψ ∧ S.Allowed ψ ∧ ∫ x, ψ x ^ 2 = 1

noncomputable def kinetic {N : ℕ} (mass : Fin N → ℝ) (ψ : (Fin N → Space) → ℝ)
    (x : Fin N → Space) : ℝ :=
  ∑ i, ∑ k, fderiv ℝ ψ x (Pi.single i (EuclideanSpace.single k 1)) ^ 2 / (2 * mass i)

noncomputable def Particles.energy {N : ℕ} (S : Particles N) (ψ : (Fin N → Space) → ℝ) : ℝ :=
  ∫ x, (kinetic S.mass ψ x + S.potential x * ψ x ^ 2)

noncomputable def Particles.groundEnergy {N : ℕ} (S : Particles N) : ℝ :=
  sInf (S.energy '' {ψ | S.IsState ψ})

/-- The Pauli principle for electrons, of which the first `up` have spin up and the rest spin down. -/
def Pauli {N : ℕ} (up : ℕ) (ψ : (Fin N → Space) → ℝ) : Prop :=
  ∀ i j : Fin N, i ≠ j → (i.val < up ↔ j.val < up) → ∀ x, ψ (x ∘ Equiv.swap i j) = -ψ x

/-- The Coulomb energy of electrons at `x`, among nuclei given as (charge, position). -/
noncomputable def coulomb {N : ℕ} (nuclei : List (ℝ × Space)) (x : Fin N → Space) : ℝ :=
  ∑ i, ((∑ j ∈ Finset.Iio i, 1 / ‖x i - x j‖) - (nuclei.map fun n => n.1 / ‖x i - n.2‖).sum)

/-- The Coulomb repulsion of the nuclei, with each pair counted once. -/
noncomputable def nuclearRepulsion : List (ℝ × Space) → ℝ
  | [] => 0
  | n :: rest => (rest.map fun m => n.1 * m.1 / ‖n.2 - m.2‖).sum + nuclearRepulsion rest

/-- `N` electrons, `up` of them with spin up, among fixed nuclei. -/
noncomputable def molecule (N up : ℕ) (nuclei : List (ℝ × Space)) : Particles N where
  mass _ := 1
  potential x := coulomb nuclei x + nuclearRepulsion nuclei
  Allowed := Pauli up

/-- The same particles, with a further condition on their wave function. -/
def Particles.restrict {N : ℕ} (S : Particles N) (P : ((Fin N → Space) → ℝ) → Prop) : Particles N :=
  { S with Allowed := fun ψ => S.Allowed ψ ∧ P ψ }

/-- The same particles, with `V` added to their potential energy. -/
def Particles.perturb {N : ℕ} (S : Particles N) (V : (Fin N → Space) → ℝ) : Particles N :=
  { S with potential := fun x => S.potential x + V x }

/-- The energy levels, by the min-max principle. They are counted from 0, with multiplicity. -/
noncomputable def Particles.level {N : ℕ} (S : Particles N) (k : ℕ) : ℝ :=
  sInf {E | ∃ ψ : Fin (k + 1) → (Fin N → Space) → ℝ, ∀ c : Fin (k + 1) → ℝ, ∑ a, c a ^ 2 = 1 →
    S.IsState (∑ a, c a • ψ a) ∧ S.energy (∑ a, c a • ψ a) ≤ E}

noncomputable def mean {N : ℕ} (f ψ : (Fin N → Space) → ℝ) : ℝ :=
  ∫ x, f x * ψ x ^ 2

/-- The value of `A` in the ground state, or its least value if there are several: the lower limit of
`A ψ` as the energy of `ψ` tends to the lowest. -/
noncomputable def Particles.groundValue {N : ℕ} (S : Particles N) (A : ((Fin N → Space) → ℝ) → ℝ) : ℝ :=
  sSup {a | ∃ ε > 0, ∀ ψ, S.IsState ψ → S.energy ψ ≤ S.groundEnergy + ε → a ≤ A ψ}

/-- The sum of `g` of the distance over the pairs of electrons, with each pair counted once. -/
noncomputable def pairSum {N : ℕ} (g : ℝ → ℝ) (x : Fin N → Space) : ℝ :=
  ∑ i, ∑ j ∈ Finset.Iio i, g ‖x i - x j‖

/-- The classical repulsion of the electron density with itself, ½ ∫∫ ρ(r) ρ(r') / |r - r'|. -/
noncomputable def directEnergy {N : ℕ} (ψ : (Fin N → Space) → ℝ) : ℝ :=
  mean (fun x => mean (fun y => ∑ i, ∑ j, 1 / ‖x i - y j‖) ψ) ψ / 2

noncomputable def nuclei : List (ℝ × Space) :=
  [(3, !₂[-3.233, 0, -1.085]), (7, !₂[0, 0, 0.451]), (3, !₂[3.233, 0, -1.085]),
   (1, !₂[0, 1.513, 1.675]), (1, !₂[0, -1.513, 1.675])]

noncomputable def quantity : ℝ :=
  (molecule 14 7 nuclei).groundValue fun ψ => mean (pairSum fun r => 1 / r) ψ - directEnergy ψ

def Claim (bound : ℝ) : Prop :=
  bound ≤ quantity
```

No numerical facts are assumed, so `Facts` below is just `True`.

## Proof

Comments that start with `-->` or `/->` are Lean's own output: what is new in the first goal and its hypotheses before the next tactic, apart from very long entries. In them, … is a subterm that hasn't changed since that goal or hypothesis was last shown.

```lean
noncomputable section
open Filter Topology
section
variable {E:Type} [NormedAddCommGroup E] [NormedSpace ℝ E] [FiniteDimensional ℝ E] [MeasurableSpace E] [BorelSpace E] {μ:Measure E} [μ.IsAddHaarMeasure] {f:E→ℝ}
structure Ok (f:E→ℝ):Prop where
 s:ContDiff ℝ 1 f
 c:HasCompactSupport f
lemma Ok.d (h:Ok f):Differentiable ℝ f:=h.s.differentiable one_ne_zero
lemma Ok.sq (h:Ok f):Ok (fun x=>f x^2):=⟨h.s.pow 2,h.c.comp_left (g:=fun t:ℝ=>t^2) (by simp)⟩
lemma Ok.i (h:Ok f):Integrable f μ:=h.s.continuous.integrable_of_hasCompactSupport h.c
lemma Ok.dc (h:Ok f) (v:E):Continuous (fun x=>fderiv ℝ f x v):=(h.s.continuous_fderiv one_ne_zero).clm_apply continuous_const
lemma Ok.di (h:Ok f) (v:E):Integrable (fun x=>fderiv ℝ f x v) μ:=(h.dc v).integrable_of_hasCompactSupport (h.c.fderiv_apply ℝ v)
lemma Ok.qi (h:Ok f) (v:E):Integrable (fun x=>fderiv ℝ f x v^2) μ:=(show Continuous ((fun t:ℝ=>t^2) ∘ fun x=>fderiv ℝ f x v) from (continuous_pow 2).comp (h.dc v)).integrable_of_hasCompactSupport ((h.c.fderiv_apply ℝ v).comp_left (g:=fun t:ℝ=>t^2) (by simp))
lemma Ok.z (h:Ok f) (v:E):∫x,fderiv ℝ f x v ∂μ=0:=by
 have t:=integral_mul_fderiv_eq_neg_fderiv_mul_of_integrable (μ:=μ) (f:=fun _=>(1:ℝ)) (g:=f) (v:=v) (by simp) (by simpa using h.di v) (by simpa using h.i) (by intros;fun_prop) (by intros;/-> a✝ : x✝ ∈ tsupport fun x => 1  ⊢ DifferentiableAt ℝ f x✝ -/ exact h.d _)
 --> t : ∫ (x : E), 1 * (fderiv ℝ f x) v ∂μ = -∫ (x : E), (fderiv ℝ (fun x => 1) x) v * f x ∂μ
 simpa using t
def Has (μ:Measure E) (f:E→ℝ) (a:ℝ):=Integrable f μ ∧ ∫x,f x ∂μ=a
lemma hs (h:Integrable f μ):Has μ f (∫x,f x ∂μ):=⟨h,rfl⟩
lemma Has.add {g a b} (h:Has μ f a) (k:Has μ g b):Has μ (fun x=>f x+g x) (a+b):=⟨h.1.add k.1,by rw [integral_add h.1 k.1,h.2,k.2]⟩
lemma Has.mul {a} (h:Has μ f a) (c:ℝ):Has μ (fun x=>c*f x) (c*a):=⟨h.1.const_mul c,by rw [integral_const_mul,h.2]⟩
lemma Has.eq {a} {g:E→ℝ} (h:Has μ f a) (k:∀x,g x=f x):∫x,g x ∂μ=a:=by simp only [k,h.2]
lemma sm {I:Type} (s:Finset I) {f:I→E→ℝ} {a:I→ℝ} (h:∀i∈s,Has μ (f i) (a i)):Has μ (fun x=>∑i∈s,f i x) (∑i∈s,a i):=
 ⟨integrable_finset_sum _ fun i k=>(h i k).1,by rw [integral_finset_sum _ fun i k=>(h i k).1];/-> ⊢ ∑ i ∈ s, ∫ (a : E), f i a ∂μ = ∑ i ∈ s, a i -/ exact Finset.sum_congr rfl fun i k=>(h i k).2⟩
lemma su {I:Type} [Fintype I] {f:I→E→ℝ} {a:I→ℝ} (h:∀i,Has μ (f i) (a i)):Has μ (fun x=>∑i,f i x) (∑i,a i):=sm _ fun i _=>h i
lemma cou (μ:Measure E) [μ.IsAddHaarMeasure] (h:Ok f) (L:E→Space) (hL:ContDiff ℝ 1 L) (v:Fin 3→E)
 (hv:∀x k (t:ℝ),L (x+t•v k)=L x+t•EuclideanSpace.single k 1) (a:ℝ) (ha:0<a):
 Integrable (fun x=>1/‖L x‖*f x^2) μ ∧ ∫x,1/‖L x‖*f x^2 ∂μ  ≤  a/2*(∫x,f x^2 ∂μ)+1/(2*a)*∑k,∫x,fderiv ℝ f x (v k)^2 ∂μ:=by
 set B:=a/2*(∫x,f x^2 ∂μ)+1/(2*a)*∑k,∫x,fderiv ℝ f x (v k)^2 ∂μ
 --> ⊢ Integrable (fun x => 1 / ‖L x‖ * f x ^ 2) μ ∧ ∫ (x : E), 1 / ‖L x‖ * f x ^ 2 ∂μ ≤ B
 have cf:=h.s.continuous
 --> cf : Continuous[PseudoMetricSpace.toUniformSpace.toTopologicalSpace, _] f
 have cL:=hL.continuous
 --> cL : Continuous[PseudoMetricSpace.toUniformSpace.toTopologicalSpace, _] L
 have key (e:ℝ) (he:0<e):∫⁻x,ENNReal.ofReal (‖L x‖/(‖L x‖^2+e)*f x^2) ∂μ ≤ ENNReal.ofReal B:=by
  let s:=fun x=>√(‖L x‖^2+e)
  have sp x:0<s x:=by positivity
  have s2 x:s x^2=‖L x‖^2+e:=Real.sq_sqrt (by positivity)
  have sc:ContDiff ℝ 1 s:=((hL.norm_sq ℝ).add contDiff_const).sqrt fun x=>by positivity
  let g:=fun k x=>f x^2*(L x k/s x)
  have ok k:Ok (g k):=⟨h.sq.s.mul ((contDiff_euclidean.1 hL k).div sc fun x=>(sp x).ne'),h.sq.c.mul_right⟩
  have dg x k:fderiv ℝ (g k) x (v k)=2*f x*fderiv ℝ f x (v k)*(L x k/s x)+f x^2/s x*(1-(L x k/s x)^2):=by
   have A:HasDerivAt (fun t:ℝ=>f (x+t•v k)) _ 0:=(h.d x).hasFDerivAt.hasLineDerivAt (v k)
   --> A : HasDerivAt (fun t => f (x + t • v k)) ((fderiv ℝ f x) (v k)) 0
   have I:=hasDerivAt_id' (0:ℝ)
   --> I : HasDerivAt (fun x => x) 1 0
   have C:=(((I.smul_const (EuclideanSpace.single k (1:ℝ))).const_add (L x)).norm_sq.add_const e).sqrt (by positivity)
   --> C : HasDerivAt (fun y => √(‖L x + y • EuclideanSpace.single k 1‖ ^ 2 + e)) (2 * inner ℝ (L x + 0 • EuclideanSpace.single k 1) (1 • EuclideanSpace.single k 1) / (2 * √(‖L x + 0 • EuclideanSpace.single k 1‖ ^ 2 + e))) 0
   have D:=(A.fun_pow 2).fun_mul ((I.const_add (L x k)).fun_div C (by positivity))
   have F:HasDerivAt (fun t:ℝ=>g k (x+t•v k)) _ 0:=((ok k).d x).hasFDerivAt.hasLineDerivAt (v k)
   --> F : HasDerivAt (fun t => g k (x + t • v k)) ((fderiv ℝ (g k) x) (v k)) 0
   rw [F.unique (D.congr_of_eventuallyEq (.of_forall fun t=>by simp [g,s,hv]))]
   simp [EuclideanSpace.inner_single_right,show √(‖L x‖^2+e)=s x from rfl]
   --> ⊢ f x ^ 2 * ((s x - (L x).ofLp k * (2 * (L x).ofLp k / (2 * s x))) / s x ^ 2) = …
   have:=sp x
   --> this : 0 < s x
   field_simp
  have H:=(((hs (μ:=μ) h.sq.i).mul (a/2)).add ((su fun k=>hs (h.qi (v k))).mul (1/(2*a)))).add ((su fun k=>hs ((ok k).di (v k))).mul (1/2))
  --> H : Has μ (fun x => a / 2 * f x ^ 2 + 1 / (2 * a) * ∑ i, (fderiv ℝ f x) (v i) ^ 2 + 1 / 2 * ∑ i, (fderiv ℝ (g i) x) (v i)) (a / 2 * ∫ (x : E), f x ^ 2 ∂μ + 1 / (2 * a) * ∑ i, ∫ (x : E), (fderiv ℝ f x) (v i) ^ 2 ∂μ + 1 / 2 * ∑ i, ∫ (x : E), (fderiv ℝ (g i) x) (v i) ∂μ)
  simp only [(ok _).z,Finset.sum_const_zero,mul_zero,add_zero] at H
  --> H : Has μ … (a / 2 * ∫ (x : E), f x ^ 2 ∂μ + …)
  have le x:‖L x‖/(‖L x‖^2+e)*f x^2 ≤ a/2*f x^2+1/(2*a)*(∑k,fderiv ℝ f x (v k)^2)+1/2*∑k,fderiv ℝ (g k) x (v k):=by
   have p:=sp x
   --> p : 0 < s x
   have u:0 ≤ 1-∑k,(L x k/s x)^2:=by
    simp only [div_pow,←Finset.sum_div,←EuclideanSpace.real_norm_sq_eq,s2,sub_nonneg]
    --> ⊢ ‖L x‖ ^ 2 / (‖L x‖ ^ 2 + e) ≤ 1
    rw [div_le_one (by positivity)];/-> ⊢ ‖L x‖ ^ 2 ≤ ‖L x‖ ^ 2 + e -/ linarith
   have w:‖L x‖ ≤ s x:=Real.le_sqrt_of_sq_le (by linarith)
   calc _  ≤  s x/s x^2*f x^2:=by rw [←s2];/-> ⊢ ‖L x‖ / s x ^ 2 * f x ^ 2 ≤ s x / s x ^ 2 * f x ^ 2 -/ gcongr
    _  ≤  s x/s x^2*f x^2+((1-∑k,(L x k/s x)^2)*(a+1/s x)*f x^2/2+(∑k,(fderiv ℝ f x (v k)+a*f x*(L x k/s x))^2)/(2*a)):=le_add_of_nonneg_right (by positivity)
    _ = _:=by simp only [dg,Fin.sum_univ_three];field_simp;ring
  refine (lintegral_mono fun x=>ENNReal.ofReal_le_ofReal (le x)).trans ?_
  --> ⊢ ∫⁻ (a_1 : E), ENNReal.ofReal (a / 2 * f a_1 ^ 2 + 1 / (2 * a) * ∑ k, (fderiv ℝ f a_1) (v k) ^ 2 + 1 / 2 * ∑ k, (fderiv ℝ (g k) a_1) (v k)) ∂μ ≤ ENNReal.ofReal B
  rw [←ofReal_integral_eq_lintegral_ofReal H.1 (.of_forall fun x=>le_trans (by simp only [Pi.zero_apply];positivity) (le x)),H.2]
 have T x:Tendsto (fun e:ℝ=>ENNReal.ofReal (‖L x‖/(‖L x‖^2+e)*f x^2)) (𝓝[>]0) (𝓝 (ENNReal.ofReal (1/‖L x‖*f x^2))):=by
  by_cases z:‖L x‖=0
  --> z : ‖L x‖ = 0
  · simp [z]
  --> z : ¬‖L x‖ = 0
  rw [show 1/‖L x‖=‖L x‖/(‖L x‖^2+0) by rw [add_zero];/-> ⊢ 1 / ‖L x‖ = ‖L x‖ / ‖L x‖ ^ 2 -/ field_simp]
  --> ⊢ Tendsto … (𝓝[>] 0) (𝓝 (ENNReal.ofReal (‖L x‖ / (‖L x‖ ^ 2 + 0) * f x ^ 2)))
  exact (ENNReal.tendsto_ofReal ((tendsto_const_nhds.div (tendsto_const_nhds.add tendsto_id) (by positivity)).mul_const _)).mono_left nhdsWithin_le_nhds
 have F:∫⁻x,ENNReal.ofReal (1/‖L x‖*f x^2) ∂μ ≤ ENNReal.ofReal B:=by
  rw [lintegral_congr fun x=>(T x).liminf_eq.symm]
  --> ⊢ ∫⁻ (a : E), liminf (fun e => ENNReal.ofReal (‖L a‖ / (‖L a‖ ^ 2 + e) * f a ^ 2)) (𝓝[>] 0) ∂μ ≤ ENNReal.ofReal B
  exact (lintegral_liminf_le (by intro e;fun_prop)).trans (liminf_le_of_frequently_le' (Eventually.frequently (eventually_nhdsWithin_of_forall key)))
 have n:0 ≤ᵐ[μ] fun x=>1/‖L x‖*f x^2:=.of_forall fun x=>by dsimp;/-> x : E  ⊢ 0 ≤ 1 / ‖L x‖ * f x ^ 2 -/ positivity
 have i:Integrable (fun x=>1/‖L x‖*f x^2) μ:=⟨Measurable.aestronglyMeasurable (by fun_prop),(hasFiniteIntegral_iff_ofReal n).2 (F.trans_lt ENNReal.ofReal_lt_top)⟩
 rw [←ofReal_integral_eq_lintegral_ofReal i n] at F
 --> F : ENNReal.ofReal (∫ (x : E), 1 / ‖L x‖ * f x ^ 2 ∂μ) ≤ ENNReal.ofReal B
 exact ⟨i,(ENNReal.ofReal_le_ofReal_iff (by positivity)).1 F⟩
end
abbrev X:=Fin 14→Space
abbrev M:=molecule 14 7 nuclei
def ee (i:Fin 14) (k:Fin 3):X:=Pi.single i (EuclideanSpace.single k 1)
def Ki (f:X→ℝ) (i):=∑k,∫x,fderiv ℝ f x (ee i k)^2
def K (f:X→ℝ):=∑i,Ki f i
def W (f:X→ℝ):=mean (pairSum fun r=>1/r) f
lemma io (i:Fin 14) (g:Fin 14→ℝ):∑j∈Finset.Iio i,g j=∑j,if j < i then g j else 0:=by
 rw [←Finset.sum_filter];congr 1;ext;/-> ⊢ a✝ ∈ Finset.Iio i ↔ a✝ ∈ {a | a < i} -/ simp
lemma alg (g:Fin 14→ℝ):∑i,∑j∈Finset.Iio i,(1/2*(g i-g j))^2 ≤ 7/2*∑i,g i^2:=by
 have:=sq_nonneg (∑i,g i)
 --> this : 0 ≤ (∑ i, g i) ^ 2
 simp only [io]
 --> ⊢ (∑ x, ∑ j, if j < x then (1 / 2 * (g x - g j)) ^ 2 else 0) ≤ 7 / 2 * ∑ i, g i ^ 2
 simp +decide only [Fin.sum_univ_succ,Fin.sum_univ_zero,if_true,if_false] at *
 linarith
section
variable {f:X→ℝ} (h:M.IsState f)
include h
lemma ok:Ok f:=⟨h.1.of_le (by simp),h.2.1⟩
lemma nu (a:ℝ) (ha:0<a) (R:Space):∃u,Has volume (fun x:X=>∑i,1/‖x i-R‖*f x^2) u ∧ 0 ≤ u ∧ u ≤ 7*a+1/(2*a)*K f:=by
 have c i:=cou volume (ok h) (fun x=>x i-R) (by fun_prop) (ee i) (by intros;simp [ee];abel) a ha
 --> c : ∀ (i : Fin 14), Integrable (fun x => 1 / ‖x i - R‖ * f x ^ 2) volume ∧ ∫ (x : X), 1 / ‖x i - R‖ * f x ^ 2 ≤ (a / 2 * ∫ (x : X), f x ^ 2) + 1 / (2 * a) * ∑ k, ∫ (x : X), (fderiv ℝ f x) (ee i k) ^ 2
 refine ⟨_,su fun i=>hs (c i).1,by positivity,(Finset.sum_le_sum fun i _=>(c i).2).trans ?_⟩
 --> ⊢ ∑ i, ((a / 2 * ∫ (x : X), f x ^ 2) + 1 / (2 * a) * ∑ k, ∫ (x : X), (fderiv ℝ f x) (ee i k) ^ 2) ≤ 7 * a + 1 / (2 * a) * K f
 simp [h.2.2.2,Finset.sum_add_distrib,←Finset.mul_sum,K,Ki];/-> ⊢ 14 * (a / 2) ≤ 7 * a -/ linarith
lemma pa (a:ℝ) (ha:0<a):Has volume (fun x=>pairSum (fun r=>1/r) x*f x^2) (W f) ∧ W f ≤ 91*(a/2)+1/(2*a)*(7/2*K f):=by
 let v:=fun i j k=>(1/2:ℝ)•(ee i k-ee j k)
 have c (i j) (l:j∈Finset.Iio i):=cou volume (ok h) (fun x=>x i-x j) (by fun_prop) (v i j) (by
  --> i j : Fin 14;  l : j ∈ Finset.Iio i
  --> ⊢ ∀ (x : X) (k : Fin 3) (t : ℝ), (x + t • v i j k) i - (x + t • v i j k) j = x i - x j + t • EuclideanSpace.single k 1
  have n:=Finset.mem_Iio.1 l
  --> n : j < i
  intros;simp [v,ee,n.ne,n.ne'];module) a ha
 --> c : ∀ (i j : Fin 14), j ∈ Finset.Iio i → Integrable (fun x => 1 / ‖x i - x j‖ * f x ^ 2) volume ∧ ∫ (x : X), 1 / ‖x i - x j‖ * f x ^ 2 ≤ (a / 2 * ∫ (x : X), f x ^ 2) + 1 / (2 * a) * ∑ k, ∫ (x : X), (fderiv ℝ f x) (v i j k) ^ 2
 have H:=su fun i=>sm _ fun j l=>hs (c i j l).1
 --> H : Has volume (fun x => ∑ i, ∑ i_1 < i, 1 / ‖x i - x i_1‖ * f x ^ 2) (∑ i, ∑ i_1 < i, ∫ (x : X), 1 / ‖x i - x i_1‖ * f x ^ 2)
 simp only [W,mean,pairSum,Finset.sum_mul]
 --> ⊢ Has volume (fun x => ∑ x_1, ∑ i < x_1, 1 / ‖x x_1 - x i‖ * f x ^ 2) (∫ (x : Fin 14 → Space), ∑ x_1, ∑ i < x_1, 1 / ‖x x_1 - x i‖ * f x ^ 2) ∧ ∫ (x : Fin 14 → Space), ∑ x_1, ∑ i < x_1, 1 / ‖x x_1 - x i‖ * f x ^ 2 ≤ …
 refine ⟨hs H.1,?_⟩
 --> ⊢ ∫ (x : Fin 14 → Space), ∑ x_1, ∑ i < x_1, 1 / ‖x x_1 - x i‖ * f x ^ 2 ≤ 91 * (a / 2) + 1 / (2 * a) * (7 / 2 * K f)
 rw [H.2]
 --> ⊢ ∑ i, ∑ i_1 < i, ∫ (x : X), 1 / ‖x i - x i_1‖ * f x ^ 2 ≤ 91 * (a / 2) + 1 / (2 * a) * (7 / 2 * K f)
 refine (Finset.sum_le_sum fun i _=>Finset.sum_le_sum fun j l=>(c i j l).2).trans ?_
 --> ⊢ ∑ i, ∑ i_1 < i, ((a / 2 * ∫ (x : X), f x ^ 2) + 1 / (2 * a) * ∑ k, ∫ (x : X), (fderiv ℝ f x) (v i i_1 k) ^ 2) ≤ …
 simp only [h.2.2.2,Finset.sum_add_distrib,←Finset.mul_sum]
 --> ⊢ a / 2 * ∑ i, ∑ i < i, 1 + 1 / (2 * a) * ∑ i, ∑ i_1 < i, … ≤ …
 refine add_le_add (by simp [Fin.sum_univ_succ];linarith) (mul_le_mul_of_nonneg_left ?_ (by positivity))
 --> ⊢ ∑ i, ∑ i_1 < i, ∑ k, ∫ (x : X), (fderiv ℝ f x) (v i i_1 k) ^ 2 ≤ 7 / 2 * K f
 have A:=su fun i=>sm (Finset.Iio i) fun j _=>su fun k=>hs (μ:=volume) ((ok h).qi (v i j k))
 --> A : Has volume (fun x => ∑ i, ∑ i_1 < i, ∑ i_2, (fderiv ℝ f x) (v i i_1 i_2) ^ 2) (∑ i, ∑ i_1 < i, ∑ i_2, ∫ (x : X), (fderiv ℝ f x) (v i i_1 i_2) ^ 2)
 have B:=(su fun i=>su fun k=>hs (μ:=volume) ((ok h).qi (ee i k))).mul (7/2)
 --> B : Has volume (fun x => 7 / 2 * ∑ i, ∑ i_1, (fderiv ℝ f x) (ee i i_1) ^ 2) (7 / 2 * ∑ i, ∑ i_1, ∫ (x : X), (fderiv ℝ f x) (ee i i_1) ^ 2)
 refine A.2.ge.trans ((integral_mono A.1 B.1 fun x=>?_).trans B.2.le)
 --> x : X
 --> ⊢ ∑ i, ∑ i_1 < i, ∑ i_2, (fderiv ℝ f x) (v i i_1 i_2) ^ 2 ≤ 7 / 2 * ∑ i, ∑ i_1, (fderiv ℝ f x) (ee i i_1) ^ 2
 have t k:=alg fun i=>fderiv ℝ f x (ee i k)
 --> t : ∀ (k : Fin 3), ∑ i, ∑ j < i, (1 / 2 * ((fderiv ℝ f x) (ee i k) - (fderiv ℝ f x) (ee j k))) ^ 2 ≤ 7 / 2 * ∑ i, (fderiv ℝ f x) (ee i k) ^ 2
 simp only [v,map_smul,map_sub,smul_eq_mul,Fin.sum_univ_three,Finset.sum_add_distrib]
 --> ⊢ ∑ x_1, ∑ x_2 < x_1, (1 / 2 * ((fderiv ℝ f x) (ee x_1 0) - (fderiv ℝ f x) (ee x_2 0))) ^ 2 + ∑ x_1, ∑ x_2 < x_1, (1 / 2 * ((fderiv ℝ f x) (ee x_1 1) - (fderiv ℝ f x) (ee x_2 1))) ^ 2 + ∑ x_1, ∑ x_2 < x_1, (1 / 2 * ((fderiv ℝ f x) (ee x_1 2) - (fderiv ℝ f x) (ee x_2 2))) ^ 2 ≤ 7 / 2 * (∑ x_1, (fderiv ℝ f x) (ee x_1 0) ^ 2 + ∑ x_1, (fderiv ℝ f x) (ee x_1 1) ^ 2 + ∑ x_1, (fderiv ℝ f x) (ee x_1 2) ^ 2)
 linarith [t 0,t 1,t 2]
lemma en (a:ℝ) (ha:0<a):∃u,M.energy f=K f/2+W f+nuclearRepulsion nuclei-u ∧ 0 ≤ u ∧ u ≤ 15*(7*a+1/(2*a)*K f):=by
 have l (l:List (ℝ×Space)) (p:∀n∈l,0 ≤ n.1):∃u,Has volume (fun x:X=>(∑i,(l.map fun n=>n.1/‖x i-n.2‖).sum)*f x^2) u ∧ 0 ≤ u ∧ u ≤ (l.map Prod.fst).sum*(7*a+1/(2*a)*K f):=by
  induction l with
  --> p : ∀ n ∈ [], 0 ≤ n.1
  --> ⊢ ∃ u, Has volume (fun x => (∑ i, (List.map (fun n => n.1 / ‖x i - n.2‖) []).sum) * f x ^ 2) u ∧ 0 ≤ u ∧ u ≤ (List.map Prod.fst []).sum * (7 * a + 1 / (2 * a) * K f)
  | nil=>exact ⟨0,by simp [Has]⟩
  | cons n l ih=>
   --> n : ℝ × Space
   --> ih : (∀ n ∈ l, 0 ≤ n.1) → ∃ u, Has volume (fun x => (∑ i, (List.map (fun n => n.1 / ‖x i - n.2‖) l).sum) * f x ^ 2) u ∧ 0 ≤ u ∧ u ≤ (List.map Prod.fst l).sum * (7 * a + 1 / (2 * a) * K f)
   --> p : ∀ n_1 ∈ n :: l, 0 ≤ n_1.1
   --> ⊢ ∃ u, Has volume (fun x => (∑ i, (List.map (fun n => n.1 / ‖x i - n.2‖) (n :: l)).sum) * f x ^ 2) u ∧ 0 ≤ u ∧ u ≤ (List.map Prod.fst (n :: l)).sum * (7 * a + 1 / (2 * a) * K f)
   obtain ⟨u,A,b,c⟩:=ih fun m k=>p m (by simp [k])
   --> u : ℝ;  A : Has volume (fun x => (∑ i, (List.map (fun n => n.1 / ‖x i - n.2‖) l).sum) * f x ^ 2) u
   --> b : 0 ≤ u;  c : u ≤ (List.map Prod.fst l).sum * (7 * a + 1 / (2 * a) * K f)
   obtain ⟨w,B,d,e⟩:=nu h a ha n.2
   --> w : ℝ;  B : Has volume (fun x => ∑ i, 1 / ‖x i - n.2‖ * f x ^ 2) w;  d : 0 ≤ w
   --> e : w ≤ 7 * a + 1 / (2 * a) * K f
   have q:=p n (by simp)
   --> q : 0 ≤ n.1
   refine ⟨n.1*w+u,?_,by positivity,by simp only [List.map_cons,List.sum_cons];/-> ⊢ n.1 * w + u ≤ (n.1 + (List.map Prod.fst l).sum) * (7 * a + 1 / (2 * a) * K f) -/ nlinarith⟩
   --> ⊢ Has volume (fun x => (∑ i, (List.map (fun n => n.1 / ‖x i - n.2‖) (n :: l)).sum) * f x ^ 2) (n.1 * w + u)
   convert (B.mul n.1).add A using 2
   --> x✝ : X
   --> ⊢ (∑ i, (List.map (fun n => n.1 / ‖x✝ i - n.2‖) (n :: l)).sum) * f x✝ ^ 2 = n.1 * ∑ i, 1 / ‖x✝ i - n.2‖ * f x✝ ^ 2 + (∑ i, (List.map (fun n => n.1 / ‖x✝ i - n.2‖) l).sum) * f x✝ ^ 2
   simp [Finset.sum_add_distrib,add_mul,Finset.sum_mul,Finset.mul_sum,div_eq_mul_inv,mul_assoc]
 obtain ⟨u,A,b,c⟩:=l nuclei (by simp only [nuclei,List.forall_mem_cons];/-> ⊢ 0 ≤ 3 ∧ 0 ≤ 7 ∧ 0 ≤ 3 ∧ 0 ≤ 1 ∧ 0 ≤ 1 ∧ ∀ x ∈ [], 0 ≤ x.1 -/ simp)
 --> u : ℝ
 --> A : Has volume (fun x => (∑ i, (List.map (fun n => n.1 / ‖x i - n.2‖) nuclei).sum) * f x ^ 2) u
 --> b : 0 ≤ u;  c : u ≤ (List.map Prod.fst nuclei).sum * (7 * a + 1 / (2 * a) * K f)
 refine ⟨u,?_,b,c.trans (by norm_num [nuclei])⟩
 --> ⊢ M.energy f = K f / 2 + W f + nuclearRepulsion nuclei - u
 have B:Has volume _ (K f):=su fun i=>su fun k=>hs ((ok h).qi (ee i k))
 --> B : Has volume (fun x => ∑ i, ∑ i_1, (fderiv ℝ f x) (ee i i_1) ^ 2) (K f)
 refine (((((B.mul (1/2)).add (pa h a ha).1).add ((hs (ok h).sq.i).mul (nuclearRepulsion nuclei))).add (A.mul (-1))).eq fun x=>?_).trans ?_
 --> x : X
 --> ⊢ kinetic M.mass f x + M.potential x * f x ^ 2 = 1 / 2 * ∑ i, ∑ i_1, (fderiv ℝ f x) (ee i i_1) ^ 2 + pairSum (fun r => 1 / r) x * f x ^ 2 + nuclearRepulsion nuclei * f x ^ 2 + -1 * ((∑ i, (List.map (fun n => n.1 / ‖x i - n.2‖) nuclei).sum) * f x ^ 2)
 · simp only [kinetic,M,molecule,coulomb,pairSum,ee,Finset.sum_sub_distrib,←Finset.sum_div];ring
 --> ⊢ 1 / 2 * K f + W f + nuclearRepulsion nuclei * ∫ (x : X), f x ^ 2 ∂volume + -1 * u = …
 · rw [h.2.2.2];/-> ⊢ 1 / 2 * K f + W f + nuclearRepulsion nuclei * 1 + -1 * u = K f / 2 + W f + nuclearRepulsion nuclei - u -/ ring
lemma di:directEnergy f ≤ 1038.8+35/424*K f:=by
 let μ:Measure (X×X):=volume.prod volume
 haveI:μ.IsAddHaarMeasure:=Measure.prod.instIsAddHaarMeasure _ _
 have o:=ok h
 --> o : Ok f
 let F:=fun z:X×X=>f z.1*f z.2
 have O:Ok F:=⟨(o.s.comp contDiff_fst).mul (o.s.comp contDiff_snd),HasCompactSupport.intro (IsCompact.prod o.c o.c) fun z n=>by
  --> z : X × X;  n : z ∉ tsupport f ×ˢ tsupport f  ⊢ F z = 0
  by_contra q
  --> q : ¬F z = 0  ⊢ False
  exact n ⟨subset_tsupport _ (left_ne_zero_of_mul q),subset_tsupport _ (right_ne_zero_of_mul q)⟩⟩
 let v (i j k):X×X:=((1/2:ℝ)•ee i k,(-1/2:ℝ)•ee j k)
 have c i j:=cou μ O (fun z=>z.1 i-z.2 j) (by fun_prop) (v i j) (by intros;simp [v,ee];module) 21.2 (by norm_num)
 --> c : ∀ (i j : Fin 14), Integrable (fun x => 1 / ‖x.1 i - x.2 j‖ * F x ^ 2) μ ∧ ∫ (x : X × X), 1 / ‖x.1 i - x.2 j‖ * F x ^ 2 ∂μ ≤ 21.2 / 2 * ∫ (x : X × X), F x ^ 2 ∂μ + 1 / (2 * 21.2) * ∑ k, ∫ (x : X × X), (fderiv ℝ F x) (v i j k) ^ 2 ∂μ
 have P {p q:X→ℝ} (a:Integrable p) (b:Integrable q):Has μ (fun z=>p z.1*q z.2) ((∫x,p x)*∫x,q x):=⟨a.mul_prod b,integral_prod_mul p q⟩
 have n:∫z,F z^2 ∂μ=1:=((P o.sq.i o.sq.i).eq fun z=>mul_pow _ _ _).trans (by simp [h.2.2.2])
 have d i j k:∫z,fderiv ℝ F z (v i j k)^2 ∂μ=1/4*((∫x,fderiv ℝ f x (ee i k)^2)+∫x,fderiv ℝ f x (ee j k)^2):=by
  refine (((((P (o.qi (ee i k)) o.sq.i).add (P o.sq.i (o.qi (ee j k)))).mul (1/4)).add ((P (o.sq.di (ee i k)) (o.sq.di (ee j k))).mul (-1/8))).eq fun z=>?_).trans (by rw [o.sq.z,h.2.2.2];/-> ⊢ 1 / 4 * (… * 1 + 1 * …) + -1 / 8 * (0 * ∫ (x : X), (fderiv ℝ (fun x => f x ^ 2) x) (ee j k)) = 1 / 4 * ((∫ (x : X), (fderiv ℝ f x) (ee i k) ^ 2) + ∫ (x : X), (fderiv ℝ f x) (ee j k) ^ 2) -/ ring)
  --> z : X × X
  --> ⊢ (fderiv ℝ F z) (v i j k) ^ 2 = 1 / 4 * ((fderiv ℝ f z.1) (ee i k) ^ 2 * f z.2 ^ 2 + f z.1 ^ 2 * (fderiv ℝ f z.2) (ee j k) ^ 2) + -1 / 8 * ((fderiv ℝ (fun x => f x ^ 2) z.1) (ee i k) * (fderiv ℝ (fun x => f x ^ 2) z.2) (ee j k))
  have D:HasFDerivAt F _ z:=((o.d z.1).hasFDerivAt.comp z hasFDerivAt_fst).mul ((o.d z.2).hasFDerivAt.comp z hasFDerivAt_snd)
  --> D : HasFDerivAt F ((f ∘ Prod.fst) z • fderiv ℝ f z.2 ∘SL ContinuousLinearMap.snd ℝ X X + f z.2 • fderiv ℝ f z.1 ∘SL ContinuousLinearMap.fst ℝ X X) z
  rw [D.fderiv,((o.d z.1).hasFDerivAt.pow 2).fderiv,((o.d z.2).hasFDerivAt.pow 2).fderiv]
  --> ⊢ ((f ∘ Prod.fst) z • fderiv ℝ f z.2 ∘SL ContinuousLinearMap.snd ℝ X X + f z.2 • fderiv ℝ f z.1 ∘SL ContinuousLinearMap.fst ℝ X X) (v i j k) ^ 2 = … + -1 / 8 * (((2 • f z.1 ^ (2 - 1)) • fderiv ℝ f z.1) (ee i k) * ((2 • f z.2 ^ (2 - 1)) • fderiv ℝ f z.2) (ee j k))
  simp [v];/-> ⊢ (f z.1 * (-1 / 2 * (fderiv ℝ f z.2) (ee j k)) + f z.2 * (2⁻¹ * (fderiv ℝ f z.1) (ee i k))) ^ 2 = 4⁻¹ * … + -1 / 8 * (2 * f z.1 * (fderiv ℝ f z.1) (ee i k) * (2 * f z.2 * (fderiv ℝ f z.2) (ee j k))) -/ ring
 have H:=su fun i=>su fun j=>hs (c i j).1
 --> H : Has μ (fun x => ∑ i, ∑ i_1, 1 / ‖x.1 i - x.2 i_1‖ * F x ^ 2) (∑ i, ∑ i_1, ∫ (x : X × X), 1 / ‖x.1 i - x.2 i_1‖ * F x ^ 2 ∂μ)
 have b:=H.2.le.trans (Finset.sum_le_sum fun i _=>Finset.sum_le_sum fun j _=>(c i j).2)
 --> b : ∫ (x : X × X), (fun x => ∑ i, ∑ i_1, 1 / ‖x.1 i - x.2 i_1‖ * F x ^ 2) x ∂μ ≤ ∑ i, ∑ i_1, (21.2 / 2 * ∫ (x : X × X), F x ^ 2 ∂μ + 1 / (2 * 21.2) * ∑ k, ∫ (x : X × X), (fderiv ℝ F x) (v i i_1 k) ^ 2 ∂μ)
 have e:directEnergy f=(∫z,∑i,∑j,1/‖z.1 i-z.2 j‖*F z^2 ∂μ)/2:=by
  rw [integral_prod _ H.1]
  --> ⊢ directEnergy f = (∫ (x : X), ∫ (y : X), ∑ i, ∑ i_1, 1 / ‖(x, y).1 i - (x, y).2 i_1‖ * F (x, y) ^ 2 ∂volume) / 2
  simp only [directEnergy,mean,←integral_mul_const,←Finset.sum_mul,F]
  --> ⊢ (∫ (x : Fin 14 → Space) (a : Fin 14 → Space), (∑ i, ∑ j, 1 / ‖x i - a j‖) * f a ^ 2 * f x ^ 2) / 2 = (∫ (x : X), ∫ (y : X), (∑ i, ∑ i_1, 1 / ‖x i - y i_1‖) * (f x * f y) ^ 2 ∂volume) / 2
  congr 2;ext x;congr 1;ext y;/-> x y : Fin 14 → Space  ⊢ (∑ i, ∑ j, 1 / ‖x i - y j‖) * f y ^ 2 * f x ^ 2 = (∑ i, ∑ i_1, 1 / ‖x i - y i_1‖) * (f x * f y) ^ 2 -/ ring
 simp only [n,d,Finset.sum_add_distrib,←Finset.mul_sum,Finset.sum_const,nsmul_eq_mul,Finset.card_univ,Fintype.card_fin,Nat.cast_ofNat] at b
 --> b : ∫ (x : X × X), … ∂μ ≤ 21.2 / 2 * (14 * (14 * 1)) + 1 / (2 * 21.2) * (1 / 4 * ((14 * ∑ x, ∑ x_1, ∫ (x_2 : X), (fderiv ℝ f x_2) (ee x x_1) ^ 2) + 14 * ∑ x, ∑ x_1, ∫ (x_2 : X), (fderiv ℝ f x_2) (ee x x_1) ^ 2))
 unfold K Ki
 --> ⊢ directEnergy f ≤ 1038.8 + 35 / 424 * ∑ i, ∑ k, ∫ (x : X), (fderiv ℝ f x) (ee i k) ^ 2
 linarith
end
lemma nor {f:X→ℝ} (s:ContDiff ℝ (⊤:ℕ∞) f) (c:HasCompactSupport f) (p:Pauli 7 f) (n:0<∫x,f x^2):M.IsState (fun x=>(√(∫x,f x^2))⁻¹*f x):=by
 refine ⟨contDiff_const.mul s,c.mul_left,fun i j a b x=>by simp only [p i j a b x,mul_neg],?_⟩
 --> ⊢ ∫ (x : Fin 14 → Space), (fun x => (√(∫ (x : X), f x ^ 2))⁻¹ * f x) x ^ 2 = 1
 simp only [mul_pow,integral_const_mul,inv_pow,Real.sq_sqrt n.le,inv_mul_cancel₀ n.ne']
lemma ex:∃f,M.IsState f := …  -- left out, as it's proved elsewhere
lemma sc {f} (h:M.IsState f) (t:ℝ) (p:0<t):∃g,M.IsState g ∧ K g=t^2*K f:=by
 obtain ⟨c,cp,I⟩:∃c:ℝ,0<c ∧ ∀g:X→ℝ,∫x,g (t•x)=c*∫x,g x:=⟨|(t^Module.finrank ℝ X)⁻¹|,by positivity,fun g=>Measure.integral_comp_smul volume g t⟩
 have n:∫x,f (t•x)^2=c:=by rw [I fun x=>f x^2,h.2.2.2,mul_one]
 have S:=nor (f:=fun x=>f (t•x)) (h.1.comp (by fun_prop)) (h.2.1.comp_smul p.ne') (fun i j a b x=>h.2.2.1 i j a b (t•x)) (by rwa [n])
 --> S : M.IsState fun x => (√(∫ (x : X), f (t • x) ^ 2))⁻¹ * f (t • x)
 rw [n] at S
 --> S : M.IsState fun x => (√c)⁻¹ * f (t • x)
 refine ⟨_,S,?_⟩
 --> ⊢ (K fun x => (√c)⁻¹ * f (t • x)) = t ^ 2 * K f
 have d (x v:X):fderiv ℝ (fun x=>(√c)⁻¹*f (t•x)) x v=(√c)⁻¹*t*fderiv ℝ f (t•x) v:=by
  have D:HasFDerivAt (fun x=>(√c)⁻¹*f (t•x)) _ x:=(((ok h).d (t•x)).hasFDerivAt.comp x ((hasFDerivAt_id x).const_smul t)).const_mul (√c)⁻¹
  --> D : HasFDerivAt (fun x => (√c)⁻¹ * f (t • x)) ((√c)⁻¹ • fderiv ℝ f (t • x) ∘SL (t • ContinuousLinearMap.id ℝ X)) x
  rw [D.fderiv];/-> ⊢ ((√c)⁻¹ • fderiv ℝ f (t • x) ∘SL (t • ContinuousLinearMap.id ℝ X)) v = (√c)⁻¹ * t * (fderiv ℝ f (t • x)) v -/ simp [mul_assoc]
 have J v:=I fun x=>fderiv ℝ f x v^2
 --> J : ∀ (v : Fin 14 → Space), ∫ (x : X), (fderiv ℝ f (t • x)) v ^ 2 = c * ∫ (x : X), (fderiv ℝ f x) v ^ 2
 simp only [K,Ki,d,mul_pow,integral_const_mul,J,←Finset.mul_sum,inv_pow,Real.sq_sqrt cp.le]
 --> ⊢ c⁻¹ * t ^ 2 * (c * ∑ i, ∑ i_1, ∫ (x : X), (fderiv ℝ f x) (ee i i_1) ^ 2) = t ^ 2 * ∑ i, ∑ k, ∫ (x : X), (fderiv ℝ f x) (ee i k) ^ 2
 field_simp
lemma pos (f):0 ≤ K f ∧ 0 ≤ W f ∧ 0 ≤ directEnergy f:=by
 unfold K Ki W directEnergy mean pairSum
 --> ⊢ 0 ≤ ∑ i, ∑ k, ∫ (x : X), (fderiv ℝ f x) (ee i k) ^ 2 ∧ 0 ≤ ∫ (x : Fin 14 → Space), (∑ i, ∑ j < i, (fun r => 1 / r) ‖x i - x j‖) * f x ^ 2 ∧ 0 ≤ (∫ (x : Fin 14 → Space), (fun x => ∫ (x_1 : Fin 14 → Space), (fun y => ∑ i, ∑ j, 1 / ‖x i - y j‖) x_1 * f x_1 ^ 2) x * f x ^ 2) / 2
 exact ⟨by positivity,by positivity,by positivity⟩
lemma gr:M.groundEnergy ≤ nuclearRepulsion nuclei+0.001 := …  -- left out, as it's proved elsewhere
lemma bd {f} (h:M.IsState f) (e:M.energy f ≤ M.groundEnergy+0.001): -2078.9 ≤ W f-directEnergy f ∧ W f-directEnergy f ≤ 1366.29:=by
 obtain ⟨u,a,_,b⟩:=en h 30 (by norm_num)
 --> u : ℝ;  a : M.energy f = K f / 2 + W f + nuclearRepulsion nuclei - u;  left✝ : 0 ≤ u
 --> b : u ≤ 15 * (7 * 30 + 1 / (2 * 30) * K f)
 obtain ⟨w,c,_,d⟩:=en h (41/2) (by norm_num)
 --> w : ℝ;  c : M.energy f = K f / 2 + W f + nuclearRepulsion nuclei - w;  left✝ : 0 ≤ w
 --> d : w ≤ 15 * (7 * (41 / 2) + 1 / (2 * (41 / 2)) * K f)
 obtain ⟨_,_,_⟩:=pos f
 --> left✝¹ : 0 ≤ K f;  left✝ : 0 ≤ W f;  right✝ : 0 ≤ directEnergy f
 constructor <;> linarith [gr,di h,(pa h 15 (by norm_num)).2]
theorem main : Facts → Claim (-2078.9) ∧ ¬Claim (1366.3) := by
 intro _
 --> a✝ : Facts
 let S:Set ℝ:={a|∃ε>0,∀f,M.IsState f→M.energy f ≤ M.groundEnergy+ε→a ≤ W f-directEnergy f}
 have m: -2078.9∈S:=⟨0.001,by norm_num,fun f h e=>(bd h e).1⟩
 have u:∀a∈S,a ≤ 1366.29:=by
  rintro a ⟨e,p,H⟩
  --> a e : ℝ;  p : e > 0
  --> H : ∀ (f : (Fin 14 → Space) → ℝ), M.IsState f → M.energy f ≤ M.groundEnergy + e → a ≤ W f - directEnergy f
  obtain ⟨_,⟨f,h,rfl⟩,l⟩:=Real.lt_sInf_add_pos (Set.Nonempty.image M.energy (s:={f|M.IsState f}) ex) (lt_min p (show (0:ℝ)<0.001 by norm_num))
  --> f : (Fin 14 → Space) → ℝ;  h : f ∈ {f | M.IsState f}
  --> l : M.energy f < sInf (M.energy '' {f | M.IsState f}) + min e 1e-3
  change _<M.groundEnergy+_ at l
  --> l : M.energy f < M.groundEnergy + min e 1e-3
  exact (H f h (by linarith [min_le_left e 0.001])).trans (bd h (by linarith [min_le_right e 0.001])).2
 change _ ≤ sSup S ∧ ¬_ ≤ sSup S
 --> ⊢ -2078.9 ≤ sSup S ∧ ¬1366.3 ≤ sSup S
 exact ⟨le_csSup ⟨_,u⟩ m,by linarith [csSup_le ⟨_,m⟩ u]⟩
end
```
